# Unrestricted Hartree-Fock energy of AlLiH₂: bounds proved in Lean

## Problem

I want rigorous lower and upper bounds on the unrestricted Hartree-Fock energy of the molecule AlLiH₂ (SMILES [Li][AlH2]), in hartree. I mean the global infimum over 9 spin-up and 9 spin-down real orbitals, orthonormal within each spin, with no spatial symmetry imposed. The model is nonrelativistic, with no basis set. The nuclei are fixed points, and the energy includes their repulsion. The Lean file below gives their positions in bohr.

## Result

The exact value is between -1690.36 and 17.41.

## The claim in Lean 4

```lean
import Mathlib

open MeasureTheory

abbrev Space := EuclideanSpace ℝ (Fin 3)

/-- `N` quantum particles: their masses, their potential energy, and a condition on their wave function. -/
structure Particles (N : ℕ) where
  mass : Fin N → ℝ
  potential : (Fin N → Space) → ℝ
  Allowed : ((Fin N → Space) → ℝ) → Prop

def Particles.IsState {N : ℕ} (S : Particles N) (ψ : (Fin N → Space) → ℝ) : Prop :=
  ContDiff ℝ (⊤ : ℕ∞) ψ ∧ HasCompactSupport ψ ∧ S.Allowed ψ ∧ ∫ x, ψ x ^ 2 = 1

noncomputable def kinetic {N : ℕ} (mass : Fin N → ℝ) (ψ : (Fin N → Space) → ℝ)
    (x : Fin N → Space) : ℝ :=
  ∑ i, ∑ k, fderiv ℝ ψ x (Pi.single i (EuclideanSpace.single k 1)) ^ 2 / (2 * mass i)

noncomputable def Particles.energy {N : ℕ} (S : Particles N) (ψ : (Fin N → Space) → ℝ) : ℝ :=
  ∫ x, (kinetic S.mass ψ x + S.potential x * ψ x ^ 2)

noncomputable def Particles.groundEnergy {N : ℕ} (S : Particles N) : ℝ :=
  sInf (S.energy '' {ψ | S.IsState ψ})

/-- The Pauli principle for electrons, of which the first `up` have spin up and the rest spin down. -/
def Pauli {N : ℕ} (up : ℕ) (ψ : (Fin N → Space) → ℝ) : Prop :=
  ∀ i j : Fin N, i ≠ j → (i.val < up ↔ j.val < up) → ∀ x, ψ (x ∘ Equiv.swap i j) = -ψ x

/-- The Coulomb energy of electrons at `x`, among nuclei given as (charge, position). -/
noncomputable def coulomb {N : ℕ} (nuclei : List (ℝ × Space)) (x : Fin N → Space) : ℝ :=
  ∑ i, ((∑ j ∈ Finset.Iio i, 1 / ‖x i - x j‖) - (nuclei.map fun n => n.1 / ‖x i - n.2‖).sum)

/-- The Coulomb repulsion of the nuclei, with each pair counted once. -/
noncomputable def nuclearRepulsion : List (ℝ × Space) → ℝ
  | [] => 0
  | n :: rest => (rest.map fun m => n.1 * m.1 / ‖n.2 - m.2‖).sum + nuclearRepulsion rest

/-- `N` electrons, `up` of them with spin up, among fixed nuclei. -/
noncomputable def molecule (N up : ℕ) (nuclei : List (ℝ × Space)) : Particles N where
  mass _ := 1
  potential x := coulomb nuclei x + nuclearRepulsion nuclei
  Allowed := Pauli up

/-- The same particles, with a further condition on their wave function. -/
def Particles.restrict {N : ℕ} (S : Particles N) (P : ((Fin N → Space) → ℝ) → Prop) : Particles N :=
  { S with Allowed := fun ψ => S.Allowed ψ ∧ P ψ }

/-- The same particles, with `V` added to their potential energy. -/
def Particles.perturb {N : ℕ} (S : Particles N) (V : (Fin N → Space) → ℝ) : Particles N :=
  { S with potential := fun x => S.potential x + V x }

/-- The energy levels, by the min-max principle. They are counted from 0, with multiplicity. -/
noncomputable def Particles.level {N : ℕ} (S : Particles N) (k : ℕ) : ℝ :=
  sInf {E | ∃ ψ : Fin (k + 1) → (Fin N → Space) → ℝ, ∀ c : Fin (k + 1) → ℝ, ∑ a, c a ^ 2 = 1 →
    S.IsState (∑ a, c a • ψ a) ∧ S.energy (∑ a, c a • ψ a) ≤ E}

noncomputable def mean {N : ℕ} (f ψ : (Fin N → Space) → ℝ) : ℝ :=
  ∫ x, f x * ψ x ^ 2

/-- The value of `A` in the ground state, or its least value if there are several: the lower limit of
`A ψ` as the energy of `ψ` tends to the lowest. -/
noncomputable def Particles.groundValue {N : ℕ} (S : Particles N) (A : ((Fin N → Space) → ℝ) → ℝ) : ℝ :=
  sSup {a | ∃ ε > 0, ∀ ψ, S.IsState ψ → S.energy ψ ≤ S.groundEnergy + ε → a ≤ A ψ}

noncomputable def gradientEnergy (φ : Space → ℝ) : ℝ :=
  ∫ r, ∑ k, fderiv ℝ φ r (EuclideanSpace.single k 1) ^ 2 / 2

noncomputable def selfRepulsion (ρ : Space → ℝ) : ℝ :=
  (∫ r, ∫ r', ρ r * ρ r' / ‖r - r'‖) / 2

/-- The classical Coulomb energy of the nuclei and of electrons with the density `ρ`. -/
noncomputable def electrostatic (nuclei : List (ℝ × Space)) (ρ : Space → ℝ) : ℝ :=
  nuclearRepulsion nuclei + selfRepulsion ρ - ∫ r, (nuclei.map fun n => n.1 / ‖r - n.2‖).sum * ρ r

def AreOrbitals {n : ℕ} (φ : Fin n → Space → ℝ) : Prop :=
  (∀ i, ContDiff ℝ (⊤ : ℕ∞) (φ i) ∧ HasCompactSupport (φ i)) ∧
    ∀ i j, ∫ r, φ i r * φ j r = if i = j then 1 else 0

/-- The kinetic and exchange energy of the electrons of one spin. -/
noncomputable def oneSpin {n : ℕ} (φ : Fin n → Space → ℝ) : ℝ :=
  (∑ i, gradientEnergy (φ i)) - ∑ i, ∑ j, selfRepulsion (φ i * φ j)

/-- The energy of the Slater determinant with the spin-up orbitals `α` and the spin-down orbitals `β`. -/
noncomputable def hartreeFock {n m : ℕ} (nuclei : List (ℝ × Space)) (α : Fin n → Space → ℝ)
    (β : Fin m → Space → ℝ) : ℝ :=
  oneSpin α + oneSpin β + electrostatic nuclei fun r => (∑ i, α i r ^ 2) + ∑ i, β i r ^ 2

noncomputable def nuclei : List (ℝ × Space) :=
  [(3, !₂[0, 0, 4.341]), (13, !₂[0, 0, -0.628]), (1, !₂[0, 2.474, -2.432]),
   (1, !₂[0, -2.474, -2.432])]

noncomputable def quantity : ℝ :=
  sInf {E | ∃ (α : Fin 9 → Space → ℝ) (β : Fin 9 → Space → ℝ),
    AreOrbitals α ∧ AreOrbitals β ∧ E = hartreeFock nuclei α β}

def Claim (bound : ℝ) : Prop :=
  bound ≤ quantity
```

No numerical facts are assumed, so `Facts` below is just `True`.

## Proof

Comments that start with `-->` or `/->` are Lean's own output: what is new in the first goal and its hypotheses before the next tactic, apart from very long entries. In them, … is a subterm that hasn't changed since that goal or hypothesis was last shown.

```lean
noncomputable section
set_option maxHeartbeats 1500000
open Filter Topology
def G (f:Space→ℝ) := ContDiff ℝ (⊤:ℕ∞) f ∧ HasCompactSupport f
abbrev D (f:Space→ℝ) (k:Fin 3) (x:Space) := fderiv ℝ f x (EuclideanSpace.single k 1)
variable {f g:Space→ℝ}
lemma G.c (h:G f) : Continuous f := h.1.continuous
lemma G.d (h:G f) : Differentiable ℝ f := h.1.differentiable (by simp)
lemma dc (h:ContDiff ℝ (⊤:ℕ∞) f) (k) : Continuous (D f k) := (h.continuous_fderiv (by simp)).clm_apply continuous_const
lemma G.i (h:G f) : Integrable f := h.c.integrable_of_hasCompactSupport h.2
lemma G.m (h:G f) (g:Space→ℝ) (k:ContDiff ℝ (⊤:ℕ∞) g) : G fun x=>g x*f x := ⟨k.mul h.1,h.2.mul_left⟩
lemma G.s (h:G f) : G fun x=>f x^2 := by simpa only [sq] using h.m f h.1
lemma G.di (h:G f) (k) : Integrable (D f k) := (dc h.1 k).integrable_of_hasCompactSupport (h.2.fderiv_apply ℝ _)
def I (f:Space→ℝ) (a:ℝ) := Integrable f ∧ ∫ x,f x=a
lemma I.add {a b} (h:I f a) (k:I g b) : I (fun x=>f x+g x) (a+b) := ⟨h.1.add k.1,by rw [integral_add h.1 k.1,h.2,k.2]⟩
lemma I.m {a} (h:I f a) (c:ℝ) : I (fun x=>c*f x) (c*a) := ⟨h.1.const_mul c,by rw [integral_const_mul,h.2]⟩
lemma I.le {a b} (h:I f a) (k:I g b) (l:∀x,f x≤g x) : a≤b := h.2 ▸ k.2 ▸ integral_mono h.1 k.1 l
lemma Is {n} {f:Fin n→Space→ℝ} {a:Fin n→ℝ} (h:∀i,I (f i) (a i)) : I (fun x=>∑i,f i x) (∑i,a i) := …  -- left out, as it's much like another proof
lemma G.n (h:G f) : I (fun x=>f x^2) (∫x,f x^2) := ⟨h.s.i,rfl⟩
lemma G.t (h:G f) : I (fun x=>∑k,D f k x^2/2) (gradientEnergy f) := by
 refine ⟨integrable_finsetSum _ fun k _=>Integrable.div_const ?_ _,rfl⟩
 --> k : Fin 3;  x✝ : k ∈ Finset.univ  ⊢ Integrable (fun x => D f k x ^ 2) volume
 simp only [sq]
 --> ⊢ Integrable (fun x => D f k x * D f k x) volume
 exact ((dc h.1 k).mul (dc h.1 k)).integrable_of_hasCompactSupport (h.2.fderiv_apply ℝ _).mul_left
lemma G.z (h:G f) (k) : I (D f k) 0 := by
 refine ⟨h.di k,?_⟩
 --> ⊢ ∫ (x : Space), D f k x = 0
 have := integral_mul_fderiv_eq_neg_fderiv_mul_of_integrable (μ:=volume) (f:=fun _:Space=>(1:ℝ)) (g:=f) (v:=EuclideanSpace.single k 1) (by simp) (by simpa using h.di k) (by simpa using h.i) (by intros;fun_prop) (fun x _=>h.d x)
 --> this : ∫ (x : Space), 1 * (fderiv ℝ f x) (EuclideanSpace.single k 1) = -∫ (x : Space), (fderiv ℝ (fun x => 1) x) (EuclideanSpace.single k 1) * f x
 simpa using this
lemma co (k:Fin 3) (x:Space) : HasFDerivAt (fun x:Space=>x k) (EuclideanSpace.proj k : Space→L[ℝ]ℝ) x := (EuclideanSpace.proj k : Space→L[ℝ]ℝ).hasFDerivAt
lemma reg (h:G f) (p:Space) {e:ℝ} (he:0<e) : Integrable (fun x=>f x^2/√(‖x-p‖^2+e)) ∧ ∀a:ℝ,0<a→ a*(∫x,f x^2/√(‖x-p‖^2+e))≤gradientEnergy f+a^2/2*∫x,f x^2 := by
 let s (x:Space) := √(‖x-p‖^2+e)
 have sp x : 0<s x := by dsimp [s];/-> ⊢ 0 < √(‖x - p‖ ^ 2 + e) -/ positivity
 have sc : ContDiff ℝ (⊤:ℕ∞) s := (((contDiff_id.sub contDiff_const).norm_sq ℝ).add contDiff_const).sqrt fun x=>by positivity
 have u := h.s.m (fun x=>(s x)⁻¹) (sc.inv fun x=>(sp x).ne')
 --> u : G fun x => (s x)⁻¹ * f x ^ 2
 have i : Integrable fun x=>f x^2/s x := by simpa only [inv_mul_eq_div] using u.i
 refine ⟨i,fun a ha=>?_⟩
 --> a : ℝ;  ha : 0 < a
 have z := Is fun k=>(u.m (fun x=>x k-p k) (by fun_prop)).z k
 --> z : I (fun x => ∑ i, D (fun x => (x.ofLp i - p.ofLp i) * ((s x)⁻¹ * f x ^ 2)) i x) (∑ i, 0)
 refine ((I.m ⟨i,rfl⟩ a).le ((h.t.add (h.n.m (a^2/2))).add (z.m (a/2))) fun x=>?_).trans (by simp)
 --> x : Space
 --> ⊢ a * (f x ^ 2 / s x) ≤ ∑ k, D f k x ^ 2 / 2 + a ^ 2 / 2 * f x ^ 2 + a / 2 * ∑ i, D (fun x => (x.ofLp i - p.ofLp i) * ((s x)⁻¹ * f x ^ 2)) i x
 let w k := (x k-p k)/s x
 have d k : D (fun x=>(x k-p k)*((s x)⁻¹*f x^2)) k x=(1-w k^2)*(f x^2/s x)+2*w k*f x*D f k x := by
  have A := (((hasFDerivAt_id x).sub_const p).norm_sq.add_const e).sqrt (by positivity)
  --> A : HasFDerivAt (fun y => √(‖id y - p‖ ^ 2 + e)) ((1 / (2 * √(‖id x - p‖ ^ 2 + e))) • 2 • (innerSL ℝ) (id x - p) ∘SL ContinuousLinearMap.id ℝ Space) x
  have B := (hasDerivAt_inv (sp x).ne').comp_hasFDerivAt x A
  --> B : HasFDerivAt ((fun y => y⁻¹) ∘ s) (-(s x ^ 2)⁻¹ • (1 / (2 * √(‖id x - p‖ ^ 2 + e))) • 2 • (innerSL ℝ) (id x - p) ∘SL ContinuousLinearMap.id ℝ Space) x
  have C : HasFDerivAt (fun x:Space=>(x k-p k)*((s x)⁻¹*f x^2)) _ x := ((co k x).sub_const (p k)).mul (B.mul ((h.d x).hasFDerivAt.pow 2))
  --> C : HasFDerivAt (fun x => (x.ofLp k - p.ofLp k) * ((s x)⁻¹ * f x ^ 2)) ((x.ofLp k - p.ofLp k) • (((fun y => y⁻¹) ∘ s) x • (2 • f x ^ (2 - 1)) • fderiv ℝ f x + f x ^ 2 • -(s x ^ 2)⁻¹ • (1 / (2 * √(‖id x - p‖ ^ 2 + e))) • 2 • (innerSL ℝ) (id x - p) ∘SL ContinuousLinearMap.id ℝ Space) + ((s x)⁻¹ * f x ^ 2) • EuclideanSpace.proj k) x
  rw [D,C.fderiv]
  --> ⊢ ((x.ofLp k - p.ofLp k) • (((fun y => y⁻¹) ∘ s) x • (2 • f x ^ (2 - 1)) • fderiv ℝ f x + f x ^ 2 • -(s x ^ 2)⁻¹ • (1 / (2 * √(‖id x - p‖ ^ 2 + e))) • 2 • (innerSL ℝ) (id x - p) ∘SL ContinuousLinearMap.id ℝ Space) + ((s x)⁻¹ * f x ^ 2) • EuclideanSpace.proj k) (EuclideanSpace.single k 1) = …
  simp [w,s,D,EuclideanSpace.inner_single_right]
  ring
 have W : ∑k,w k^2≤1 := by
  simp only [w,div_pow,←Finset.sum_div]
  --> ⊢ (∑ i, (x.ofLp i - p.ofLp i) ^ 2) / s x ^ 2 ≤ 1
  rw [div_le_one (pow_pos (sp x) 2),Real.sq_sqrt (by positivity),EuclideanSpace.norm_sq_eq]
  --> ⊢ ∑ i, (x.ofLp i - p.ofLp i) ^ 2 ≤ ∑ i, ‖(x - p).ofLp i‖ ^ 2 + e
  simp [he.le]
 have := sp x
 --> this : 0 < s x
 have A := mul_le_mul_of_nonneg_left W (show 0≤a*(f x^2/s x)+a^2*f x^2 by positivity)
 --> A : (a * (f x ^ 2 / s x) + a ^ 2 * f x ^ 2) * ∑ k, w k ^ 2 ≤ (a * (f x ^ 2 / s x) + a ^ 2 * f x ^ 2) * 1
 have B : 0≤∑k,(D f k x+a*w k*f x)^2 := by positivity
 simp only [d]
 --> ⊢ a * (f x ^ 2 / s x) ≤ … + a / 2 * ∑ x_1, ((1 - w x_1 ^ 2) * (f x ^ 2 / s x) + 2 * w x_1 * f x * D f x_1 x)
 simp only [Fin.sum_univ_three] at A B ⊢
 --> A : … * (w 0 ^ 2 + w 1 ^ 2 + w 2 ^ 2) ≤ …
 --> B : 0 ≤ (D f 0 x + a * w 0 * f x) ^ 2 + (D f 1 x + a * w 1 * f x) ^ 2 + (D f 2 x + a * w 2 * f x) ^ 2
 --> ⊢ a * (f x ^ 2 / s x) ≤ D f 0 x ^ 2 / 2 + D f 1 x ^ 2 / 2 + D f 2 x ^ 2 / 2 + a ^ 2 / 2 * f x ^ 2 + a / 2 * ((1 - w 0 ^ 2) * (f x ^ 2 / s x) + 2 * w 0 * f x * D f 0 x + ((1 - w 1 ^ 2) * (f x ^ 2 / s x) + 2 * w 1 * f x * D f 1 x) + ((1 - w 2 ^ 2) * (f x ^ 2 / s x) + 2 * w 2 * f x * D f 2 x))
 linarith
lemma hy (h:G f) (p:Space) {a:ℝ} (ha:0<a) : Integrable (fun x=>f x^2/‖x-p‖) ∧ (∫x,f x^2/‖x-p‖)≤(gradientEnergy f+a^2/2*∫x,f x^2)/a := by
 have c := h.c
 --> c : Continuous f
 have m : AEStronglyMeasurable (fun x=>f x^2/‖x-p‖) volume := Measurable.aestronglyMeasurable (by fun_prop)
 have n : 0≤ᵐ[volume] fun x=>f x^2/‖x-p‖ := .of_forall fun x=>by dsimp;/-> x : Space  ⊢ 0 ≤ f x ^ 2 / ‖x - p‖ -/ positivity
 let F (n:ℕ) x := ENNReal.ofReal (f x^2/√(‖x-p‖^2+1/(n+1)))
 have L : ∫⁻x,ENNReal.ofReal (f x^2/‖x-p‖)≤.ofReal ((gradientEnergy f+a^2/2*∫x,f x^2)/a) := by
  refine le_trans (lintegral_mono_ae ?_) ((lintegral_liminf_le (u:=atTop) (f:=F) (by intro n;dsimp [F];fun_prop)).trans ?_)
  --> ⊢ ∀ᵐ (a : Space), ENNReal.ofReal (f a ^ 2 / ‖a - p‖) ≤ liminf (fun i => F i a) atTop
  · filter_upwards [volume.ae_ne p] with x hx
    --> x : Space;  hx : x ≠ p  ⊢ ENNReal.ofReal (f x ^ 2 / ‖x - p‖) ≤ liminf (fun i => F i x) atTop
    have t := ((tendsto_one_div_add_atTop_nhds_zero_nat (𝕜:=ℝ)).const_add (‖x-p‖^2)).sqrt
    --> t : Tendsto (fun x_1 => √(‖x - p‖ ^ 2 + 1 / (↑x_1 + 1))) atTop (𝓝 √(‖x - p‖ ^ 2 + 0))
    rw [add_zero,Real.sqrt_sq (norm_nonneg _)] at t
    --> t : Tendsto (fun x_1 => √(‖x - p‖ ^ 2 + 1 / (↑x_1 + 1))) atTop (𝓝 ‖x - p‖)
    exact (ENNReal.tendsto_ofReal (tendsto_const_nhds.div t (by simpa [sub_eq_zero]))).liminf_eq.ge
  --> ⊢ liminf (fun i => ∫⁻ (a : Space), F i a) atTop ≤ …
  · refine liminf_le_of_frequently_le' (.of_forall fun n=>?_)
    --> n : ℕ
    --> ⊢ ∫⁻ (a : Space), F n a ≤ ENNReal.ofReal ((gradientEnergy f + a ^ 2 / 2 * ∫ (x : Space), f x ^ 2) / a)
    have r := reg h p (e:=1/(n+1)) (by positivity)
    --> r : Integrable (fun x => f x ^ 2 / √(‖x - p‖ ^ 2 + 1 / (↑n + 1))) volume ∧ ∀ (a : ℝ), 0 < a → a * ∫ (x : Space), f x ^ 2 / √(‖x - p‖ ^ 2 + 1 / (↑n + 1)) ≤ gradientEnergy f + a ^ 2 / 2 * ∫ (x : Space), f x ^ 2
    dsimp only [F]
    --> ⊢ ∫⁻ (a : Space), ENNReal.ofReal (f a ^ 2 / √(‖a - p‖ ^ 2 + 1 / (↑n + 1))) ≤ …
    rw [←ofReal_integral_eq_lintegral_ofReal r.1 (.of_forall fun x=>by dsimp;/-> x : Space  ⊢ 0 ≤ f x ^ 2 / √(‖x - p‖ ^ 2 + 1 / (↑n + 1)) -/ positivity)]
    --> ⊢ ENNReal.ofReal (∫ (x : Space), f x ^ 2 / √(‖x - p‖ ^ 2 + 1 / (↑n + 1))) ≤ …
    exact ENNReal.ofReal_le_ofReal ((le_div_iff₀' ha).2 (r.2 a ha))
 refine ⟨⟨m,(hasFiniteIntegral_iff_ofReal n).2 (L.trans_lt ENNReal.ofReal_lt_top)⟩,?_⟩
 --> ⊢ ∫ (x : Space), f x ^ 2 / ‖x - p‖ ≤ (gradientEnergy f + a ^ 2 / 2 * ∫ (x : Space), f x ^ 2) / a
 rw [integral_eq_lintegral_of_nonneg_ae n m]
 --> ⊢ (∫⁻ (a : Space), ENNReal.ofReal (f a ^ 2 / ‖a - p‖)).toReal ≤ …
 exact ENNReal.toReal_le_of_le_ofReal (by unfold gradientEnergy;positivity) L
def U (f:Space→ℝ) (p:Space) := ∫x,f x^2/‖x-p‖
lemma G.u (h:G f) (p) : I (fun x=>f x^2/‖x-p‖) (U f p) := ⟨(hy h p one_pos).1,rfl⟩
def V (x:Space) := (nuclei.map fun n=>n.1/‖x-n.2‖).sum
def th (x:Space) : ℝ := 0.93*(x 2+0.628)
lemma lip (x p:Space) : |Real.cos (th x)^2-Real.cos (th p)^2|≤0.93*‖x-p‖ := by
 have a := Real.abs_cos_sub_cos_le (2*th x) (2*th p)
 --> a : |Real.cos (2 * th x) - Real.cos (2 * th p)| ≤ |2 * th x - 2 * th p|
 have b : |x 2-p 2|≤‖x-p‖ := PiLp.norm_apply_le (x-p) 2
 have c : |2*th x-2*th p|≤1.86*‖x-p‖ := by
  rw [abs_le] at b ⊢;unfold th;/-> b : -‖x - p‖ ≤ x.ofLp 2 - p.ofLp 2 ∧ x.ofLp 2 - p.ofLp 2 ≤ ‖x - p‖  ⊢ -(1.86 * ‖x - p‖) ≤ 2 * (0.93 * (x.ofLp 2 + 0.628)) - 2 * (0.93 * (p.ofLp 2 + 0.628)) ∧ 2 * (0.93 * (x.ofLp 2 + 0.628)) - 2 * (0.93 * (p.ofLp 2 + 0.628)) ≤ 1.86 * ‖x - p‖ -/ constructor <;> linarith [b.1,b.2]
 have d := abs_le.1 (a.trans c)
 --> d : -(1.86 * ‖x - p‖) ≤ Real.cos (2 * th x) - Real.cos (2 * th p) ∧ Real.cos (2 * th x) - Real.cos (2 * th p) ≤ 1.86 * ‖x - p‖
 rw [Real.cos_sq,Real.cos_sq,abs_le];/-> ⊢ -(0.93 * ‖x - p‖) ≤ 1 / 2 + Real.cos (2 * th x) / 2 - (1 / 2 + Real.cos (2 * th p) / 2) ∧ 1 / 2 + Real.cos (2 * th x) / 2 - (1 / 2 + Real.cos (2 * th p) / 2) ≤ 0.93 * ‖x - p‖ -/ constructor <;> linarith [d.1,d.2]
lemma dv {a r:ℝ} (y:ℝ) (h:a≤0.93*r) (k:0≤r) : a/r*y^2≤0.93*y^2 :=
 mul_le_mul_of_nonneg_right (div_le_of_le_mul₀ k (by norm_num) h) (sq_nonneg _)
lemma one (h:G f) (N:∫x,f x^2=1) : ∃v,I (fun x=>V x*f x^2) v ∧ v≤gradientEnergy f+94.87 := by
 let p:Space := !₂[0,0,4.341]
 let q:Space := !₂[0,0,-0.628]
 let r:Space := !₂[0,2.474,-2.432]
 let s:Space := !₂[0,-2.474,-2.432]
 have S {g} (k:G g) (a b c:ℝ) := (((k.u q).m a).add ((k.u p).m b)).add (((k.u r).add (k.u s)).m c)
 --> S : ∀ {g : Space → ℝ}, G g → ∀ (a b c : ℝ), I (fun x => a * (g x ^ 2 / ‖x - q‖) + b * (g x ^ 2 / ‖x - p‖) + c * (g x ^ 2 / ‖x - r‖ + g x ^ 2 / ‖x - s‖)) (a * U g q + b * U g p + c * (U g r + U g s))
 refine ⟨13*U f q+3*U f p+1*(U f r+U f s),?_,?_⟩
 --> ⊢ I (fun x => V x * f x ^ 2) (13 * U f q + 3 * U f p + 1 * (U f r + U f s))
 · convert S h 13 3 1 using 2
   --> ⊢ V x✝ * f x✝ ^ 2 = 13 * (f x✝ ^ 2 / ‖x✝ - q‖) + 3 * (f x✝ ^ 2 / ‖x✝ - p‖) + 1 * (f x✝ ^ 2 / ‖x✝ - r‖ + f x✝ ^ 2 / ‖x✝ - s‖)
   simp [V,nuclei,p,q,r,s];/-> ⊢ (3 / ‖x✝ - !₂[0, 0, 4.341]‖ + (13 / ‖x✝ - !₂[0, 0, -0.628]‖ + (‖x✝ - !₂[0, 2.474, -2.432]‖⁻¹ + ‖x✝ - !₂[0, -2.474, -2.432]‖⁻¹))) * f x✝ ^ 2 = 13 * (f x✝ ^ 2 / ‖x✝ - !₂[0, 0, -0.628]‖) + 3 * (f x✝ ^ 2 / ‖x✝ - !₂[0, 0, 4.341]‖) + (f x✝ ^ 2 / ‖x✝ - !₂[0, 2.474, -2.432]‖ + f x✝ ^ 2 / ‖x✝ - !₂[0, -2.474, -2.432]‖) -/ ring
 --> ⊢ 13 * U f q + 3 * U f p + 1 * (U f r + U f s) ≤ gradientEnergy f + 94.87
 let A x := Real.cos (th x)*f x
 let B x := Real.sin (th x)*f x
 have a : G A := h.m _ (by unfold th;/-> ⊢ ContDiff ℝ ↑⊤ fun x => Real.cos (0.93 * (x.ofLp 2 + 0.628)) -/ fun_prop)
 have b : G B := h.m _ (by unfold th;/-> ⊢ ContDiff ℝ ↑⊤ fun x => Real.sin (0.93 * (x.ofLp 2 + 0.628)) -/ fun_prop)
 have n := (a.n.add b.n).le h.n fun x=>by simp only [A,B,mul_pow,Real.sin_sq];/-> x : Space  ⊢ Real.cos (th x) ^ 2 * f x ^ 2 + (1 - Real.cos (th x) ^ 2) * f x ^ 2 ≤ f x ^ 2 -/ linarith
 --> n : (∫ (x : Space), A x ^ 2) + ∫ (x : Space), B x ^ 2 ≤ ∫ (x : Space), f x ^ 2
 have t := (a.t.add b.t).le (h.t.add (h.n.m (0.93^2/2))) fun x=>by
  --> x : Space
  --> ⊢ ∑ k, D A k x ^ 2 / 2 + ∑ k, D B k x ^ 2 / 2 ≤ ∑ k, D f k x ^ 2 / 2 + 0.93 ^ 2 / 2 * f x ^ 2
  have d : HasFDerivAt th _ x := ((co 2 x).add_const 0.628).const_mul 0.93
  --> d : HasFDerivAt th (0.93 • EuclideanSpace.proj 2) x
  have u : HasFDerivAt A _ x := d.cos.mul (h.d x).hasFDerivAt
  --> u : HasFDerivAt A (Real.cos (th x) • fderiv ℝ f x + f x • -Real.sin (th x) • 0.93 • EuclideanSpace.proj 2) x
  have v : HasFDerivAt B _ x := d.sin.mul (h.d x).hasFDerivAt
  --> v : HasFDerivAt B (Real.sin (th x) • fderiv ℝ f x + f x • Real.cos (th x) • 0.93 • EuclideanSpace.proj 2) x
  have e := congrArg (·*((∑k,D f k x^2/2)+0.93^2/2*f x^2)) (Real.sin_sq_add_cos_sq (th x))
  --> e : (Real.sin (th x) ^ 2 + Real.cos (th x) ^ 2) * (∑ k, D f k x ^ 2 / 2 + 0.93 ^ 2 / 2 * f x ^ 2) = 1 * (∑ k, D f k x ^ 2 / 2 + 0.93 ^ 2 / 2 * f x ^ 2)
  simp only [D,Fin.sum_univ_three] at e
  --> e : … * ((fderiv ℝ f x) (EuclideanSpace.single 0 1) ^ 2 / 2 + (fderiv ℝ f x) (EuclideanSpace.single 1 1) ^ 2 / 2 + (fderiv ℝ f x) (EuclideanSpace.single 2 1) ^ 2 / 2 + 0.93 ^ 2 / 2 * f x ^ 2) = 1 * ((fderiv ℝ f x) (EuclideanSpace.single 0 1) ^ 2 / 2 + (fderiv ℝ f x) (EuclideanSpace.single 1 1) ^ 2 / 2 + (fderiv ℝ f x) (EuclideanSpace.single 2 1) ^ 2 / 2 + 0.93 ^ 2 / 2 * f x ^ 2)
  simp [D,u.fderiv,v.fderiv,Fin.sum_univ_three]
  linarith
 --> t : gradientEnergy A + gradientEnergy B ≤ gradientEnergy f + 0.93 ^ 2 / 2 * ∫ (x : Space), f x ^ 2
 have p1 := Real.pi_gt_d4
 --> p1 : 3.1415 < Real.pi
 have p2 := Real.pi_lt_d4
 --> p2 : Real.pi < 3.1416
 have cp : Real.cos (th p)^2≤0.0084 := by
  have e : th p=4.62117 := by simp [th,p];/-> ⊢ 0.93 * (4.341 + 0.628) = 4.62117 -/ norm_num
  have := Real.sin_sq_le_sq (x:=th p-Real.pi-Real.pi/2)
  --> this : Real.sin (th p - Real.pi - Real.pi / 2) ^ 2 ≤ (th p - Real.pi - Real.pi / 2) ^ 2
  rw [Real.sin_sub_pi_div_two,Real.cos_sub_pi,neg_neg] at this
  --> this : Real.cos (th p) ^ 2 ≤ (th p - Real.pi - Real.pi / 2) ^ 2
  refine this.trans ?_
  --> ⊢ (th p - Real.pi - Real.pi / 2) ^ 2 ≤ 84e-4
  rw [e];clear *- p1 p2;/-> ⊢ (4.62117 - Real.pi - Real.pi / 2) ^ 2 ≤ 84e-4 -/ nlinarith
 have cr : Real.cos (th r)^2≤0.0115 := by
  have e : th r= -1.67772 := by simp [th,r];/-> ⊢ 0.93 * (-2.432 + 0.628) = -1.67772 -/ norm_num
  rw [←Real.sin_add_pi_div_two]
  --> ⊢ Real.sin (th r + Real.pi / 2) ^ 2 ≤ 115e-4
  refine Real.sin_sq_le_sq.trans ?_
  --> ⊢ (th r + Real.pi / 2) ^ 2 ≤ 115e-4
  rw [e];clear *- p1 p2;/-> ⊢ (-1.67772 + Real.pi / 2) ^ 2 ≤ 115e-4 -/ nlinarith
 have cq : Real.cos (th q)^2=1 := by simp [th,q]
 have L := (S h 13 3 1).le (((S a 13 0.0252 0.0115).add (S b 8 3.0252 1.0115)).add (h.n.m 9.3)) fun x=>by
  --> x : Space
  --> ⊢ 13 * (f x ^ 2 / ‖x - q‖) + 3 * (f x ^ 2 / ‖x - p‖) + 1 * (f x ^ 2 / ‖x - r‖ + f x ^ 2 / ‖x - s‖) ≤ 13 * (A x ^ 2 / ‖x - q‖) + 252e-4 * (A x ^ 2 / ‖x - p‖) + 115e-4 * (A x ^ 2 / ‖x - r‖ + A x ^ 2 / ‖x - s‖) + (8 * (B x ^ 2 / ‖x - q‖) + 3.0252 * (B x ^ 2 / ‖x - p‖) + 1.0115 * (B x ^ 2 / ‖x - r‖ + B x ^ 2 / ‖x - s‖)) + 9.3 * f x ^ 2
  have k p c (H:Real.cos (th p)^2≤c) := dv (a:=Real.cos (th x)^2-c) (r:=‖x-p‖) (f x) (by linarith [(abs_le.1 (lip x p)).2]) (norm_nonneg _)
  --> k : ∀ (p : Space) (c : ℝ), Real.cos (th p) ^ 2 ≤ c → (Real.cos (th x) ^ 2 - c) / ‖x - p‖ * f x ^ 2 ≤ 0.93 * f x ^ 2
  have l := dv (a:=1-Real.cos (th x)^2) (r:=‖x-q‖) (f x) (by linarith [(abs_le.1 (lip x q)).1]) (norm_nonneg _)
  --> l : (1 - Real.cos (th x) ^ 2) / ‖x - q‖ * f x ^ 2 ≤ 0.93 * f x ^ 2
  simp only [A,B,mul_pow,Real.sin_sq]
  linear_combination 5*l+3*k p _ cp+k r _ cr+k s 0.0115 cr
 --> L : 13 * U f q + 3 * U f p + 1 * (U f r + U f s) ≤ 13 * U A q + 252e-4 * U A p + 115e-4 * (U A r + U A s) + (8 * U B q + 3.0252 * U B p + 1.0115 * (U B r + U B s)) + 9.3 * ∫ (x : Space), f x ^ 2
 have H {g} (k:G g) p : U g p≤_ := (hy k p (a:=13.0482) (by norm_num)).2
 --> H : ∀ {g : Space → ℝ}, G g → ∀ (p : Space), U g p ≤ (gradientEnergy g + 13.0482 ^ 2 / 2 * ∫ (x : Space), g x ^ 2) / 13.0482
 linear_combination L+13*H a q+0.0252*H a p+0.0115*(H a r+H a s)+8*H b q+3.0252*H b p+1.0115*(H b r+H b s)+t+13.0482^2/2*n+(13.0482^2/2+9.3+0.93^2/2)*N
def K (f:Space→ℝ) (z:Space×Space) := f z.1*f z.2/‖z.1-z.2‖
lemma km (h:Continuous f) : AEStronglyMeasurable (K f) (volume.prod volume) := Measurable.aestronglyMeasurable (by unfold K;/-> ⊢ Measurable fun z => f z.1 * f z.2 / ‖z.1 - z.2‖ -/ fun_prop)
lemma ke (h:Integrable (K f) (volume.prod volume)) : selfRepulsion f=(∫z,K f z ∂volume.prod volume)/2 := by rw [integral_prod _ h];/-> ⊢ selfRepulsion f = (∫ (x : Space) (y : Space), K f (x, y)) / 2 -/ rfl
variable {α β:Fin 9→Space→ℝ}
lemma gg (a:AreOrbitals α) (i) : G (α i) := a.1 i
lemma nn (a:AreOrbitals α) (i) : ∫x,α i x^2=1 := by simpa [sq] using a.2 i i
def R (α β:Fin 9→Space→ℝ) (x:Space) := (∑i,α i x^2)+∑i,β i x^2
lemma rp (x) : 0≤R α β x := by unfold R;/-> ⊢ 0 ≤ ∑ i, α i x ^ 2 + ∑ i, β i x ^ 2 -/ positivity
lemma jj (a:AreOrbitals α) (b:AreOrbitals β) {t:ℝ} (ht:0<t) : Integrable (K (R α β)) (volume.prod volume) ∧ selfRepulsion (R α β)≤9*((∑i,(gradientEnergy (α i)+t^2/2)/t)+∑i,(gradientEnergy (β i)+t^2/2)/t) := by
 set C := (∑i,(gradientEnergy (α i)+t^2/2)/t)+∑i,(gradientEnergy (β i)+t^2/2)/t
 --> ⊢ Integrable (K (R α β)) (volume.prod volume) ∧ selfRepulsion (R α β) ≤ 9 * C
 have m := km (f:=R α β) ((continuous_finsetSum _ fun i _=>(gg a i).s.c).add (continuous_finsetSum _ fun i _=>(gg b i).s.c))
 --> m : AEStronglyMeasurable (K (R α β)) (volume.prod volume)
 have n : I (R α β) _ := (Is fun i=>(gg a i).n).add (Is fun i=>(gg b i).n)
 --> n : I (R α β) ((∑ i, ∫ (x : Space), α i x ^ 2) + ∑ i, ∫ (x : Space), β i x ^ 2)
 norm_num [nn a,nn b] at n
 --> n : I (R α β) 18
 have u x : I (fun y=>K (R α β) (x,y)) (R α β x*((∑i,U (α i) x)+∑i,U (β i) x)) := by
  convert ((Is fun i=>(gg a i).u x).add (Is fun i=>(gg b i).u x)).m (R α β x) using 2
  --> ⊢ K (R α β) (x, x✝) = R α β x * (∑ i, α i x✝ ^ 2 / ‖x✝ - x‖ + ∑ i, β i x✝ ^ 2 / ‖x✝ - x‖)
  simp only [K,R,←Finset.sum_div,norm_sub_rev x];/-> ⊢ (∑ x_1, α x_1 x ^ 2 + ∑ x_1, β x_1 x ^ 2) * (∑ x, α x x✝ ^ 2 + ∑ x, β x x✝ ^ 2) / ‖x✝ - x‖ = (∑ x_1, α x_1 x ^ 2 + ∑ x_1, β x_1 x ^ 2) * ((∑ x, α x x✝ ^ 2) / ‖x✝ - x‖ + (∑ x, β x x✝ ^ 2) / ‖x✝ - x‖) -/ ring
 have p z : 0≤K (R α β) z := by unfold K R;/-> ⊢ 0 ≤ (∑ i, α i z.1 ^ 2 + ∑ i, β i z.1 ^ 2) * (∑ i, α i z.2 ^ 2 + ∑ i, β i z.2 ^ 2) / ‖z.1 - z.2‖ -/ positivity
 have l x : ∫y,K (R α β) (x,y)≤C*R α β x := by
  rw [(u x).2,mul_comm]
  --> ⊢ (∑ i, U (α i) x + ∑ i, U (β i) x) * R α β x ≤ C * R α β x
  refine mul_le_mul_of_nonneg_right (add_le_add ?_ ?_) (rp x) <;> refine Finset.sum_le_sum fun i _=>?_
  --> i : Fin 9;  x✝ : i ∈ Finset.univ  ⊢ U (α i) x ≤ (gradientEnergy (α i) + t ^ 2 / 2) / t
  · simpa [nn a,U] using (hy (gg a i) x ht).2
  --> i : Fin 9;  x✝ : i ∈ Finset.univ  ⊢ U (β i) x ≤ (gradientEnergy (β i) + t ^ 2 / 2) / t
  · simpa [nn b,U] using (hy (gg b i) x ht).2
 have i : Integrable fun x=>∫y,K (R α β) (x,y) := (n.m C).1.mono' m.integral_prod_right' (.of_forall fun x=>by rw [Real.norm_of_nonneg (integral_nonneg fun y=>p _)];/-> x : Space  ⊢ ∫ (x_1 : Space), K (R α β) (x, x_1) ≤ C * R α β x -/ exact l x)
 refine ⟨(integrable_prod_iff m).2 ⟨.of_forall fun x=>(u x).1,by simpa only [Real.norm_of_nonneg (p _)] using i⟩,?_⟩
 --> ⊢ selfRepulsion (R α β) ≤ 9 * C
 have := I.le ⟨i,rfl⟩ (n.m C) l
 --> this : ∫ (x : Space) (y : Space), K (R α β) (x, y) ≤ C * 18
 simp only [K] at this
 --> this : ∫ (x : Space) (y : Space), R α β x * R α β y / ‖x - y‖ ≤ C * 18
 unfold selfRepulsion;/-> ⊢ (∫ (r : Space) (r' : Space), R α β r * R α β r' / ‖r - r'‖) / 2 ≤ 9 * C -/ linarith
lemma ex (a:AreOrbitals α) : ∃F:Space×Space→ℝ,Integrable F (volume.prod volume) ∧ (∑i,∑j,selfRepulsion (α i*α j))=(∫z,F z ∂volume.prod volume)/2 ∧ ∀z,0≤F z ∧ F z≤K (fun x=>∑i,α i x^2) z := by
 have b i j x : |α i x*α j x|≤R α α x := by
  have h i : α i x^2≤∑i,α i x^2 := Finset.single_le_sum (fun i _=>sq_nonneg (α i x)) (Finset.mem_univ i)
  rw [abs_le,R];/-> ⊢ -(∑ i, α i x ^ 2 + ∑ i, α i x ^ 2) ≤ α i x * α j x ∧ α i x * α j x ≤ ∑ i, α i x ^ 2 + ∑ i, α i x ^ 2 -/ constructor <;> linarith [h i,h j,sq_nonneg (α i x+α j x),sq_nonneg (α i x-α j x)]
 have k i j : Integrable (K (α i*α j)) (volume.prod volume) := by
  refine (jj a a one_pos).1.mono' (km ((gg a i).c.mul (gg a j).c)) (.of_forall fun z=>?_)
  --> z : Space × Space  ⊢ ‖K (α i * α j) z‖ ≤ K (R α α) z
  rw [K,K,norm_div,norm_norm,norm_mul]
  --> ⊢ ‖(α i * α j) z.1‖ * ‖(α i * α j) z.2‖ / ‖z.1 - z.2‖ ≤ R α α z.1 * R α α z.2 / ‖z.1 - z.2‖
  exact div_le_div_of_nonneg_right (mul_le_mul (b i j _) (b i j _) (norm_nonneg _) (rp _)) (norm_nonneg _)
 have l i := integrable_finsetSum Finset.univ fun j _=>k i j
 --> l : ∀ (i : Fin 9), Integrable (fun a => ∑ i_1, K (α i * α i_1) a) (volume.prod volume)
 refine ⟨fun z=>∑i,∑j,K (α i*α j) z,integrable_finsetSum _ fun i _=>l i,?_,fun z=>?_⟩
 --> ⊢ ∑ i, ∑ j, selfRepulsion (α i * α j) = (∫ (z : Space × Space), (fun z => ∑ i, ∑ j, K (α i * α j) z) z ∂volume.prod volume) / 2
 · rw [integral_finsetSum _ fun i _=>l i]
   --> ⊢ ∑ i, ∑ j, selfRepulsion (α i * α j) = (∑ i, ∫ (a : Space × Space), ∑ i_1, K (α i * α i_1) a ∂volume.prod volume) / 2
   simp only [integral_finsetSum _ fun j _=>k _ j,ke (k _ _),Finset.sum_div]
 --> z : Space × Space
 --> ⊢ 0 ≤ (fun z => ∑ i, ∑ j, K (α i * α j) z) z ∧ (fun z => ∑ i, ∑ j, K (α i * α j) z) z ≤ K (fun x => ∑ i, α i x ^ 2) z
 have e : ∑i,∑j,K (α i*α j) z=(∑i,α i z.1*α i z.2)^2/‖z.1-z.2‖ := by
  rw [sq,Finset.sum_mul_sum];simp only [Finset.sum_div,K,Pi.mul_apply]
  --> ⊢ ∑ i, ∑ j, α i z.1 * α j z.1 * (α i z.2 * α j z.2) / ‖z.1 - z.2‖ = ∑ x, ∑ i, α x z.1 * α x z.2 * (α i z.1 * α i z.2) / ‖z.1 - z.2‖
  congr! 2;/-> x✝¹ : Fin 9;  a✝¹ : x✝¹ ∈ Finset.univ;  x✝ : Fin 9;  a✝ : x✝ ∈ Finset.univ  ⊢ α x✝¹ z.1 * α x✝ z.1 * (α x✝¹ z.2 * α x✝ z.2) / ‖z.1 - z.2‖ = α x✝¹ z.1 * α x✝¹ z.2 * (α x✝ z.1 * α x✝ z.2) / ‖z.1 - z.2‖ -/ ring
 simp only [e]
 --> ⊢ 0 ≤ (∑ i, α i z.1 * α i z.2) ^ 2 / ‖z.1 - z.2‖ ∧ (∑ i, α i z.1 * α i z.2) ^ 2 / ‖z.1 - z.2‖ ≤ K (fun x => ∑ i, α i x ^ 2) z
 exact ⟨by positivity,div_le_div_of_nonneg_right (Finset.sum_mul_sq_le_sq_mul_sq _ _ _) (norm_nonneg _)⟩
lemma nr : 17.3≤nuclearRepulsion nuclei ∧ nuclearRepulsion nuclei≤17.4 := by
 have k (c l:ℝ) (x:Space) (h:0<c ∧ 0<l ∧ l^2≤∑i,x i^2 ∧ ∑i,x i^2≤(l+0.002)^2) : c/(l+0.002)≤c/‖x‖ ∧ c/‖x‖≤c/l := by
  obtain ⟨a,b,d,e⟩ := h
  --> a : 0 < c;  b : 0 < l;  d : l ^ 2 ≤ ∑ i, x.ofLp i ^ 2;  e : ∑ i, x.ofLp i ^ 2 ≤ (l + 2e-3) ^ 2
  rw [←EuclideanSpace.real_norm_sq_eq] at d e
  --> d : l ^ 2 ≤ ‖x‖ ^ 2;  e : ‖x‖ ^ 2 ≤ (l + 2e-3) ^ 2
  have u := le_of_sq_le_sq d (norm_nonneg x)
  --> u : l ≤ ‖x‖
  have v := le_of_sq_le_sq e (by positivity)
  --> v : ‖x‖ ≤ l + 2e-3
  have := b.trans_le u
  --> this : 0 < ‖x‖
  constructor <;> gcongr
 obtain ⟨_,_⟩ := k (3*13) 4.968 (!₂[0, 0, 4.341]- !₂[0, 0, -0.628]) (by simp [Fin.sum_univ_three];/-> ⊢ 0 < 4.968 ∧ 4.968 ^ 2 ≤ (4.341 + 0.628) ^ 2 ∧ (4.341 + 0.628) ^ 2 ≤ (4.968 + 2e-3) ^ 2 -/ norm_num)
 --> left✝ : 3 * 13 / (4.968 + 2e-3) ≤ 3 * 13 / ‖!₂[0, 0, 4.341] - !₂[0, 0, -0.628]‖
 --> right✝ : 3 * 13 / ‖!₂[0, 0, 4.341] - !₂[0, 0, -0.628]‖ ≤ 3 * 13 / 4.968
 obtain ⟨_,_⟩ := k (3*1) 7.210 (!₂[0, 0, 4.341]- !₂[0, 2.474, -2.432]) (by simp [Fin.sum_univ_three];/-> ⊢ 0 < 7.210 ∧ 7.210 ^ 2 ≤ 2.474 ^ 2 + (4.341 + 2.432) ^ 2 ∧ 2.474 ^ 2 + (4.341 + 2.432) ^ 2 ≤ (7.210 + 2e-3) ^ 2 -/ norm_num)
 --> left✝ : 3 * 1 / (7.210 + 2e-3) ≤ 3 * 1 / ‖!₂[0, 0, 4.341] - !₂[0, 2.474, -2.432]‖
 --> right✝ : 3 * 1 / ‖!₂[0, 0, 4.341] - !₂[0, 2.474, -2.432]‖ ≤ 3 * 1 / 7.210
 obtain ⟨_,_⟩ := k (13*1) 3.061 (!₂[0, 0, -0.628]- !₂[0, 2.474, -2.432]) (by simp [Fin.sum_univ_three];/-> ⊢ 0 < 3.061 ∧ 3.061 ^ 2 ≤ 2.474 ^ 2 + (-0.628 + 2.432) ^ 2 ∧ 2.474 ^ 2 + (-0.628 + 2.432) ^ 2 ≤ (3.061 + 2e-3) ^ 2 -/ norm_num)
 --> left✝ : 13 * 1 / (3.061 + 2e-3) ≤ 13 * 1 / ‖!₂[0, 0, -0.628] - !₂[0, 2.474, -2.432]‖
 --> right✝ : 13 * 1 / ‖!₂[0, 0, -0.628] - !₂[0, 2.474, -2.432]‖ ≤ 13 * 1 / 3.061
 obtain ⟨_,_⟩ := k (3*1) 7.210 (!₂[0, 0, 4.341]- !₂[0, -2.474, -2.432]) (by simp [Fin.sum_univ_three];norm_num)
 --> left✝ : 3 * 1 / (7.210 + 2e-3) ≤ 3 * 1 / ‖!₂[0, 0, 4.341] - !₂[0, -2.474, -2.432]‖
 --> right✝ : 3 * 1 / ‖!₂[0, 0, 4.341] - !₂[0, -2.474, -2.432]‖ ≤ 3 * 1 / 7.210
 obtain ⟨_,_⟩ := k (13*1) 3.061 (!₂[0, 0, -0.628]- !₂[0, -2.474, -2.432]) (by simp [Fin.sum_univ_three];norm_num)
 --> left✝ : 13 * 1 / (3.061 + 2e-3) ≤ 13 * 1 / ‖!₂[0, 0, -0.628] - !₂[0, -2.474, -2.432]‖
 --> right✝ : 13 * 1 / ‖!₂[0, 0, -0.628] - !₂[0, -2.474, -2.432]‖ ≤ 13 * 1 / 3.061
 obtain ⟨_,_⟩ := k (1*1) 4.947 (!₂[0, 2.474, -2.432]- !₂[0, -2.474, -2.432]) (by simp [Fin.sum_univ_three];/-> ⊢ 0 < 4.947 ∧ 4.947 ^ 2 ≤ (2.474 + 2.474) ^ 2 ∧ (2.474 + 2.474) ^ 2 ≤ (4.947 + 2e-3) ^ 2 -/ norm_num)
 --> left✝ : 1 * 1 / (4.947 + 2e-3) ≤ 1 * 1 / ‖!₂[0, 2.474, -2.432] - !₂[0, -2.474, -2.432]‖
 --> right✝ : 1 * 1 / ‖!₂[0, 2.474, -2.432] - !₂[0, -2.474, -2.432]‖ ≤ 1 * 1 / 4.947
 simp only [nuclei,nuclearRepulsion,List.map,List.sum_cons,List.sum_nil]
 constructor <;> linarith
lemma hf : hartreeFock nuclei α β=oneSpin α+oneSpin β+(nuclearRepulsion nuclei+selfRepulsion (R α β)-∫x,V x*R α β x) := rfl
lemma low (a:AreOrbitals α) (b:AreOrbitals β) : -1690.36≤hartreeFock nuclei α β := by
 choose u ui ul using fun i=>one (gg a i) (nn a i)
 --> u : Fin 9 → ℝ;  ui : ∀ (i : Fin 9), I (fun x => V x * α i x ^ 2) (u i)
 --> ul : ∀ (i : Fin 9), u i ≤ gradientEnergy (α i) + 94.87
 choose v vi vl using fun i=>one (gg b i) (nn b i)
 --> v : Fin 9 → ℝ;  vi : ∀ (i : Fin 9), I (fun x => V x * β i x ^ 2) (v i)
 --> vl : ∀ (i : Fin 9), v i ≤ gradientEnergy (β i) + 94.87
 have e : ∫x,V x*R α β x=(∑i,u i)+∑i,v i := by simpa only [R,mul_add,Finset.mul_sum] using ((Is ui).add (Is vi)).2
 obtain ⟨F,fi,fe,fl⟩ := ex a
 --> F : Space × Space → ℝ;  fi : Integrable F (volume.prod volume)
 --> fe : ∑ i, ∑ j, selfRepulsion (α i * α j) = (∫ (z : Space × Space), F z ∂volume.prod volume) / 2
 --> fl : ∀ (z : Space × Space), 0 ≤ F z ∧ F z ≤ K (fun x => ∑ i, α i x ^ 2) z
 obtain ⟨H,hi,he,hl⟩ := ex b
 --> H : Space × Space → ℝ;  hi : Integrable H (volume.prod volume)
 --> he : ∑ i, ∑ j, selfRepulsion (β i * β j) = (∫ (z : Space × Space), H z ∂volume.prod volume) / 2
 --> hl : ∀ (z : Space × Space), 0 ≤ H z ∧ H z ≤ K (fun x => ∑ i, β i x ^ 2) z
 have j := (jj a b one_pos).1
 --> j : Integrable (K (R α β)) (volume.prod volume)
 have l := integral_mono (fi.add hi) j fun z=>(add_le_add (fl z).2 (hl z).2).trans (by
  --> z : Space × Space  ⊢ K (fun x => ∑ i, α i x ^ 2) z + K (fun x => ∑ i, β i x ^ 2) z ≤ K (R α β) z
  simp only [K,R,←add_div,add_mul]
  --> ⊢ ((∑ i, α i z.1 ^ 2) * ∑ i, α i z.2 ^ 2 + (∑ i, β i z.1 ^ 2) * ∑ i, β i z.2 ^ 2) / ‖z.1 - z.2‖ ≤ ((∑ i, α i z.1 ^ 2) * (∑ i, α i z.2 ^ 2 + ∑ i, β i z.2 ^ 2) + (∑ i, β i z.1 ^ 2) * (∑ i, α i z.2 ^ 2 + ∑ i, β i z.2 ^ 2)) / ‖z.1 - z.2‖
  gcongr ((_*?_)+(_*?_))/_
  --> ⊢ ∑ i, α i z.2 ^ 2 ≤ ∑ i, α i z.2 ^ 2 + ∑ i, β i z.2 ^ 2
  · exact le_add_of_nonneg_right (by positivity)
  --> ⊢ ∑ i, β i z.2 ^ 2 ≤ ∑ i, α i z.2 ^ 2 + ∑ i, β i z.2 ^ 2
  · exact le_add_of_nonneg_left (by positivity))
 --> l : ∫ (x : Space × Space), (F + H) x ∂volume.prod volume ≤ ∫ (x : Space × Space), K (R α β) x ∂volume.prod volume
 rw [integral_add' fi hi] at l
 --> l : ∫ (a : Space × Space), F a ∂volume.prod volume + ∫ (a : Space × Space), H a ∂volume.prod volume ≤ …
 have s := Finset.sum_le_sum (s:=.univ) fun i _=>add_le_add (ul i) (vl i)
 --> s : ∑ i, (u i + v i) ≤ ∑ i, (gradientEnergy (α i) + 94.87 + (gradientEnergy (β i) + 94.87))
 simp [Finset.sum_add_distrib] at s
 --> s : ∑ x, u x + ∑ x, v x ≤ ∑ x, gradientEnergy (α x) + 9 * 94.87 + (∑ x, gradientEnergy (β x) + 9 * 94.87)
 rw [hf,oneSpin,oneSpin,fe,he,e,ke j];/-> ⊢ -1690.36 ≤ ∑ i, gradientEnergy (α i) - (∫ (z : Space × Space), F z ∂volume.prod volume) / 2 + (∑ i, gradientEnergy (β i) - (∫ (z : Space × Space), H z ∂volume.prod volume) / 2) + (nuclearRepulsion nuclei + (∫ (z : Space × Space), K (R α β) z ∂volume.prod volume) / 2 - (∑ i, u i + ∑ i, v i)) -/ linarith [nr.1]
lemma orb : ∃α:Fin 9→Space→ℝ,AreOrbitals α := …  -- left out, as it's proved elsewhere
lemma sc (a:AreOrbitals α) {t:ℝ} (h:0<t) : ∃β:Fin 9→Space→ℝ,AreOrbitals β ∧ ∀i,gradientEnergy (β i)=t^2*gradientEnergy (α i) := by
 obtain ⟨c,e⟩ : ∃c:ℝ,c^2=t^3 := ⟨_,Real.sq_sqrt (by positivity)⟩
 have k (f:Space→ℝ) : ∫x,c^2*f (t•x)=∫x,f x := by
  rw [integral_const_mul,Measure.integral_comp_smul,e];/-> ⊢ t ^ 3 * |(t ^ Module.finrank ℝ Space)⁻¹| • ∫ (x : Space), f x = ∫ (x : Space), f x -/ simp [abs_of_pos h,h.ne']
 refine ⟨fun i x=>c*α i (t•x),⟨fun i=>G.m ⟨(a.1 i).1.comp (by fun_prop),(a.1 i).2.comp_smul h.ne'⟩ _ contDiff_const,fun i j=>?_⟩,fun i=>?_⟩
 --> i j : Fin 9
 --> ⊢ ∫ (r : Space), (fun i x => c * α i (t • x)) i r * (fun i x => c * α i (t • x)) j r = if i = j then 1 else 0
 · rw [←a.2 i j,←k fun x=>α i x*α j x];congr 1;ext x;/-> x : Space  ⊢ (fun i x => c * α i (t • x)) i x * (fun i x => c * α i (t • x)) j x = c ^ 2 * (α i (t • x) * α j (t • x)) -/ ring
 --> i : Fin 9  ⊢ gradientEnergy ((fun i x => c * α i (t • x)) i) = t ^ 2 * gradientEnergy (α i)
 unfold gradientEnergy
 --> ⊢ ∫ (r : Space), ∑ k, (fderiv ℝ ((fun i x => c * α i (t • x)) i) r) (EuclideanSpace.single k 1) ^ 2 / 2 = t ^ 2 * ∫ (r : Space), ∑ k, (fderiv ℝ (α i) r) (EuclideanSpace.single k 1) ^ 2 / 2
 rw [←integral_const_mul]
 --> ⊢ … = ∫ (a : Space), t ^ 2 * ∑ k, (fderiv ℝ (α i) a) (EuclideanSpace.single k 1) ^ 2 / 2
 refine Eq.trans ?_ (k _)
 --> ⊢ … = ∫ (x : Space), c ^ 2 * (t ^ 2 * ∑ k, (fderiv ℝ (α i) (t • x)) (EuclideanSpace.single k 1) ^ 2 / 2)
 congr 1;ext x
 --> x : Space
 --> ⊢ ∑ k, (fderiv ℝ ((fun i x => c * α i (t • x)) i) x) (EuclideanSpace.single k 1) ^ 2 / 2 = …
 have d : HasFDerivAt (fun x=>c*α i (t•x)) _ x := (((gg a i).d (t•x)).hasFDerivAt.comp x ((hasFDerivAt_id (𝕜:=ℝ) x).const_smul t)).const_mul c
 --> d : HasFDerivAt (fun x => c * α i (t • x)) (c • fderiv ℝ (α i) (t • x) ∘SL (t • ContinuousLinearMap.id ℝ Space)) x
 simp [d.fderiv,Fin.sum_univ_three];ring
theorem main : Facts → Claim (-1690.36) ∧ ¬Claim (17.41) :=
 by
 intro _
 --> a✝ : Facts
 obtain ⟨α,a⟩ := orb
 --> α : Fin 9 → Space → ℝ;  a : AreOrbitals α
 refine ⟨le_csInf ⟨_,α,α,a,a,rfl⟩ (by rintro _ ⟨_,_,a,b,rfl⟩;exact low a b),fun H=>?_⟩
 --> H : Claim 17.41  ⊢ False
 let F (t:ℝ) := ∑i,(2*(t^2*gradientEnergy (α i))+18*(t*(gradientEnergy (α i)+1/2)))
 have c : Continuous F := by fun_prop
 obtain ⟨t,ht,l⟩ := ((c.tendsto 0).eventually_lt_const (show F 0<0.01 by norm_num [F])).exists_gt
 --> t : ℝ;  ht : 0 < t;  l : F t < 1e-2
 obtain ⟨β,b,e⟩ := sc a ht
 --> β : Fin 9 → Space → ℝ;  b : AreOrbitals β
 --> e : ∀ (i : Fin 9), gradientEnergy (β i) = t ^ 2 * gradientEnergy (α i)
 have q : quantity≤hartreeFock nuclei β β := csInf_le ⟨-1690.36,by rintro _ ⟨_,_,a,b,rfl⟩;exact low a b⟩ ⟨β,β,b,b,rfl⟩
 obtain ⟨X,_,xe,xl⟩ := ex b
 --> X : Space × Space → ℝ;  left✝ : Integrable X (volume.prod volume)
 --> xe : ∑ i, ∑ j, selfRepulsion (β i * β j) = (∫ (z : Space × Space), X z ∂volume.prod volume) / 2
 --> xl : ∀ (z : Space × Space), 0 ≤ X z ∧ X z ≤ K (fun x => ∑ i, β i x ^ 2) z
 have x : 0≤∫z,X z ∂volume.prod volume := integral_nonneg fun z=>(xl z).1
 have v : 0≤∫x,V x*R β β x := integral_nonneg fun x=>mul_nonneg (by simp [V,nuclei];positivity) (rp x)
 have j := (jj b b ht).2
 --> j : selfRepulsion (R β β) ≤ 9 * (∑ i, (gradientEnergy (β i) + t ^ 2 / 2) / t + ∑ i, (gradientEnergy (β i) + t ^ 2 / 2) / t)
 have w (y:ℝ) : (t^2*y+t^2/2)/t=t*(y+1/2) := by field_simp
 rw [hf,oneSpin,xe] at q
 --> q : quantity ≤ ∑ i, gradientEnergy (β i) - (∫ (z : Space × Space), X z ∂volume.prod volume) / 2 + (∑ i, gradientEnergy (β i) - (∫ (z : Space × Space), X z ∂volume.prod volume) / 2) + (nuclearRepulsion nuclei + selfRepulsion (R β β) - ∫ (x : Space), V x * R β β x)
 simp only [e,w,F,Finset.sum_add_distrib,←Finset.mul_sum] at j q l
 --> j : selfRepulsion (R β β) ≤ 9 * (t * (∑ x, gradientEnergy (α x) + ∑ x, 1 / 2) + t * (∑ x, gradientEnergy (α x) + ∑ x, 1 / 2))
 --> q : quantity ≤ t ^ 2 * ∑ i, gradientEnergy (α i) - … + (t ^ 2 * ∑ i, gradientEnergy (α i) - …) + …
 --> l : 2 * (t ^ 2 * ∑ i, gradientEnergy (α i)) + 18 * (t * (∑ i, gradientEnergy (α i) + ∑ x, 1 / 2)) < 1e-2
 unfold Claim at H
 --> H : 17.41 ≤ quantity
 linarith [nr.2]
```
